# Energy of the cluster He₂BH⁺: bounds proved in Lean

## Problem

I want rigorous lower and upper bounds on the ground-state energy of the cluster He₂BH⁺, in hartree. It has 9 electrons, whose total spin is free. The Hamiltonian is the nonrelativistic Coulomb one, with fixed point nuclei, and the energy includes their repulsion. The Lean file below gives their positions in bohr.

## Result

The exact value is between -38.2229 and -30.5399. The bounds differ by 20% of the size of the lower one.

## The claim in Lean 4

```lean
import Mathlib

open MeasureTheory

abbrev Space := EuclideanSpace ℝ (Fin 3)

/-- `N` quantum particles: their masses, their potential energy, and a condition on their wave function. -/
structure Particles (N : ℕ) where
  mass : Fin N → ℝ
  potential : (Fin N → Space) → ℝ
  Allowed : ((Fin N → Space) → ℝ) → Prop

def Particles.IsState {N : ℕ} (S : Particles N) (ψ : (Fin N → Space) → ℝ) : Prop :=
  ContDiff ℝ (⊤ : ℕ∞) ψ ∧ HasCompactSupport ψ ∧ S.Allowed ψ ∧ ∫ x, ψ x ^ 2 = 1

noncomputable def kinetic {N : ℕ} (mass : Fin N → ℝ) (ψ : (Fin N → Space) → ℝ)
    (x : Fin N → Space) : ℝ :=
  ∑ i, ∑ k, fderiv ℝ ψ x (Pi.single i (EuclideanSpace.single k 1)) ^ 2 / (2 * mass i)

noncomputable def Particles.energy {N : ℕ} (S : Particles N) (ψ : (Fin N → Space) → ℝ) : ℝ :=
  ∫ x, (kinetic S.mass ψ x + S.potential x * ψ x ^ 2)

noncomputable def Particles.groundEnergy {N : ℕ} (S : Particles N) : ℝ :=
  sInf (S.energy '' {ψ | S.IsState ψ})

/-- The Pauli principle for electrons, of which the first `up` have spin up and the rest spin down. -/
def Pauli {N : ℕ} (up : ℕ) (ψ : (Fin N → Space) → ℝ) : Prop :=
  ∀ i j : Fin N, i ≠ j → (i.val < up ↔ j.val < up) → ∀ x, ψ (x ∘ Equiv.swap i j) = -ψ x

/-- The Coulomb energy of electrons at `x`, among nuclei given as (charge, position). -/
noncomputable def coulomb {N : ℕ} (nuclei : List (ℝ × Space)) (x : Fin N → Space) : ℝ :=
  ∑ i, ((∑ j ∈ Finset.Iio i, 1 / ‖x i - x j‖) - (nuclei.map fun n => n.1 / ‖x i - n.2‖).sum)

/-- The Coulomb repulsion of the nuclei, with each pair counted once. -/
noncomputable def nuclearRepulsion : List (ℝ × Space) → ℝ
  | [] => 0
  | n :: rest => (rest.map fun m => n.1 * m.1 / ‖n.2 - m.2‖).sum + nuclearRepulsion rest

/-- `N` electrons, `up` of them with spin up, among fixed nuclei. -/
noncomputable def molecule (N up : ℕ) (nuclei : List (ℝ × Space)) : Particles N where
  mass _ := 1
  potential x := coulomb nuclei x + nuclearRepulsion nuclei
  Allowed := Pauli up

/-- The same particles, with a further condition on their wave function. -/
def Particles.restrict {N : ℕ} (S : Particles N) (P : ((Fin N → Space) → ℝ) → Prop) : Particles N :=
  { S with Allowed := fun ψ => S.Allowed ψ ∧ P ψ }

/-- The same particles, with `V` added to their potential energy. -/
def Particles.perturb {N : ℕ} (S : Particles N) (V : (Fin N → Space) → ℝ) : Particles N :=
  { S with potential := fun x => S.potential x + V x }

/-- The energy levels, by the min-max principle. They are counted from 0, with multiplicity. -/
noncomputable def Particles.level {N : ℕ} (S : Particles N) (k : ℕ) : ℝ :=
  sInf {E | ∃ ψ : Fin (k + 1) → (Fin N → Space) → ℝ, ∀ c : Fin (k + 1) → ℝ, ∑ a, c a ^ 2 = 1 →
    S.IsState (∑ a, c a • ψ a) ∧ S.energy (∑ a, c a • ψ a) ≤ E}

noncomputable def mean {N : ℕ} (f ψ : (Fin N → Space) → ℝ) : ℝ :=
  ∫ x, f x * ψ x ^ 2

/-- The value of `A` in the ground state, or its least value if there are several: the lower limit of
`A ψ` as the energy of `ψ` tends to the lowest. -/
noncomputable def Particles.groundValue {N : ℕ} (S : Particles N) (A : ((Fin N → Space) → ℝ) → ℝ) : ℝ :=
  sSup {a | ∃ ε > 0, ∀ ψ, S.IsState ψ → S.energy ψ ≤ S.groundEnergy + ε → a ≤ A ψ}

noncomputable def nuclei : List (ℝ × Space) :=
  [(5, !₂[0.412, -1.495, 0]), (1, !₂[-1.817, -2.013, 0]), (2, !₂[-0.061, 2.372, 2.634]),
   (2, !₂[-0.061, 2.372, -2.634])]

noncomputable def quantity : ℝ :=
  (molecule 9 5 nuclei).groundEnergy

def Claim (bound : ℝ) : Prop :=
  bound ≤ quantity
```

## Numerical facts

These assertions were checked in ball arithmetic. The proof assumes them, as the proposition `Facts` about exact real numbers, with their definitions in the namespace `Numerics`. A body of `...` stands for an array in the certificate.

```python
# Left out here: 65 repetitive lines, which define qm_gauss_derivative, qm_gauss_coefficient, qm_boys_down, qm_hermite_coulomb, qm_expansion, qm_product, qm_overlap, qm_slopes, qm_triple, nZ.

def nX(a: Nat) -> Real:
    return 0.412 if a==0 else -1.817 if a==3 else -0.061
def nY(a: Nat) -> Real:
    return -1.495 if a==0 else -2.013 if a==3 else 2.372
def nW(a: Nat) -> Real:
    return 2.634 if a==1 else -2.634 if a==2 else real(0)
def nr(x: Real,y: Real,z: Real) -> Real:
    return sqrt(x**2+y**2+z**2)
def nn(a: Nat,b: Nat) -> Real:
    return nZ(a)*nZ(b)/nr(nX(a)-nX(b),nY(a)-nY(b),nW(a)-nW(b))
enn = nn(0,3)+nn(0,1)+nn(0,2)+nn(3,1)+nn(3,2)+nn(1,2)

def zz(i: Nat) -> Real: ...
def bb(i: Nat) -> Real: ...
def cq(i: Nat) -> Real: ...
def cv(i: Nat) -> Real: ...
def cx(i: Nat) -> Real: ...
def cy(i: Nat) -> Real: ...
def cz(i: Nat) -> Real: ...
def be(i: Nat,j: Nat) -> Real: ...
def ga(i: Nat,j: Nat) -> Real: ...
def wc(i: Nat,j: Nat) -> Real: ...
def ee() -> Real: ...

assert ee() < -1.4 and zz(3)<1.2
assert all(0<zz(a) and zz(a)<6 and 0<=bb(a) for a in range(4))
assert all(0.1<bb(a) for a in range(3))
assert bb(3)==0
assert all(0<be(a,j) and 0<=ga(a,j) and 0<2*zz(a)-ga(a,j) for a in range(4) for j in range(5))
assert all(0<cv(a) for a in range(12))
def ang(a: Nat,r: Real) -> Real:
    return pi/2*exp(-bb(a)*r**2)
def ss(a: Nat,r: Real) -> Real:
    return sin(ang(a,r))**2
def cc(a: Nat,r: Real) -> Real:
    return zz(a)**2/8+1/sum(be(a,j)*exp(ga(a,j)*r) for j in range(5))
assert all(cc(a,0)<100 for a in range(3))
assert cc(3,0)<0.8
def lam(a: Nat) -> Real:
    return max(0,3*zz(a)**5/(8*pi)-1/sum(be(a,j)*(8*pi/(2*zz(a)-ga(a,j))**3) for j in range(5)))
def quo(n: Real,l: Real,h: Real) -> Real:
    return n/h if n<=0 else n/l
def wid(x: Real,y: Real,z: Real) -> Real:
    @table(4)
    def f(a: Nat) -> Real:
        return 1/(1+nr(x-nX(a),y-nY(a),z-nW(a))**2/4)
    @table(7)
    def g(a: Nat) -> Real:
        return f(a) if a<4 else log(f(0)) if a==4 else f(0)**2 if a==5 else 1
    return min(30,max(-9,sum(g(i)*sum(wc(i,j)*g(j) for j in range(i+1)) for i in range(7))))
def atom(a: Nat,l: Real,h: Real,p: Real,s: Real,t: Real) -> Real:
    c=cc(a,l)
    return p*(2*(bb(a)*h*ang(a,l))**2)+max(s*c+quo(nZ(a)-zz(a)*s,l,h),t*c+quo(nZ(a)-zz(a)*t,l,h))
def sof(m: Real,r: Real) -> Real:
    return erf(m*r)/r
def pot(x: Real,y: Real,z: Real,r: Real,w: Real) -> Real:
    return sum(cq(a)*sof(1/sqrt(w+cv(a)),nr(x-cx(a),y-cy(a),z-cz(a))+r) for a in range(12))-1/sqrt(2*pi*w)
assert all(0<=cq(a) for a in range(12))
def cell(x: Real,y: Real,z: Real,r: Real) -> Real:
    @table(4)
    def d(a: Nat) -> Real:
        return nr(x-nX(a),y-nY(a),z-nW(a))
    @table(4)
    def s(a: Nat) -> Real:
        return ss(a,d(a)+r)
    @table(4)
    def t(a: Nat) -> Real:
        return ss(a,max(0,d(a)-r))
    @table(4)
    def p(a: Nat) -> Real:
        return prod(1-s(j) for j in range(a))
    @table(4)
    def q(a: Nat) -> Real:
        return prod(1-t(j) for j in range(a))*s(a)
    return pot(x,y,z,r,exp(wid(x,y,z)))-sum(atom(a,max(0,d(a)-r),d(a)+r,p(a),q(a),p(a)*t(a)) for a in range(4))-ee() if sum((0 if r<d(a) or nZ(a)-zz(a)*q(a)<=0 else 1) for a in range(4))==0 else -1
def tree(n: Nat,x: Real,y: Real,z: Real,h: Real) -> Nat:
    return 1 if n==0 else 0 if 0<cell(x,y,z,1.7321*h) else sum(tree(n-1,x+(real(i)-0.5)*h,y+(real(j)-0.5)*h,z+(real(k)-0.5)*h,h/2) for i in range(2) for j in range(2) for k in range(2))
assert all(tree(14,real(i%90)-44.5,real(i//90)-44.5,real(k)-44.5,0.5)==0 for i in range(8100) for k in range(90))
con = sum(cq(a)*(2*(1/sqrt(cv(a)+cv(b)))/sqrt(pi)*boys(0,(1/sqrt(cv(a)+cv(b)))**2*nr(cx(a)-cx(b),cy(a)-cy(b),cz(a)-cz(b))**2))*cq(b) for a in range(12) for b in range(12))/2
trc = sum(lam(a)*(8*pi/(2*zz(a))**3) for a in range(4))

def ua(i: Nat) -> Real: ...
def uA(i: Nat,k: Nat) -> Real: ...
def uC(s: Nat,i: Nat,k: Nat) -> Real: ...

assert all(0<ua(p) for p in range(40))
def ov(p: Nat,q: Nat,k: Nat) -> Real:
    return qm_overlap(ua(p),uA(p,k),0,ua(q),uA(q,k),0)
@table(40,40)
def uS(p: Nat,q: Nat) -> Real:
    return prod(ov(p,q,k) for k in range(3))
@table(40,40,3)
def uE(p: Nat,q: Nat,k: Nat) -> Real:
    return qm_product(ua(p),uA(p,k),0,ua(q),uA(q,k),0,0)
@table(40,40,3)
def uP(p: Nat,q: Nat,k: Nat) -> Real:
    return (ua(p)*uA(p,k)+ua(q)*uA(q,k))/(ua(p)+ua(q))
def uK(p: Nat,q: Nat,x: Real) -> Real:
    return uE(p,q,0)*(uE(p,q,1)*(uE(p,q,2)*x))
def uT(p: Nat,q: Nat,k: Nat) -> Real:
    return prod(qm_slopes(ua(p),uA(p,j),0,ua(q),uA(q,j),0) if j==k else ov(p,q,j) for j in range(3))
def uV(p: Nat,q: Nat,a: Nat) -> Real:
    return 2*pi/(ua(p)+ua(q))*uK(p,q,qm_hermite_coulomb(ua(p)+ua(q),0,0,0,uP(p,q,0)-nX(a),uP(p,q,1)-nY(a),uP(p,q,2)-nW(a)))
def uG(p: Nat,q: Nat,r: Nat,s: Nat) -> Real:
    a=ua(p)+ua(q)
    b=ua(r)+ua(s)
    return 2*pi**2*sqrt(pi/(a+b))/(a*b)*uK(p,q,uK(r,s,qm_hermite_coulomb(a*b/(a+b),0,0,0,uP(p,q,0)-uP(r,s,0),uP(p,q,1)-uP(r,s,1),uP(p,q,2)-uP(r,s,2))))
@table(2,5,5)
def uW(s: Nat,i: Nat,j: Nat) -> Real:
    return 0 if j<i else sum(uC(s,j,p)*sum(uS(p,q)*uC(s,i,q) for q in range(40)) for p in range(40))-sum(uW(s,k,j)*uW(s,k,i)/uW(s,k,k) for k in range(i))
@table(2,5,40)
def uU(s: Nat,i: Nat,p: Nat) -> Real:
    return (uC(s,i,p)-sum(uW(s,k,i)/sqrt(uW(s,k,k))*uU(s,k,p) for k in range(i)))/sqrt(uW(s,i,i))
assert all(0<uW(s,i,i) for s in range(2) for i in range(5))
@table(2,40,40)
def uD(s: Nat,p: Nat,q: Nat) -> Real:
    return sum(uU(s,i,p)*uU(s,i,q) for i in range(5-s))
assert enn+sum((uD(0,p,q)+uD(1,p,q))*(sum(uT(p,q,k) for k in range(3))/2-sum(nZ(a)*uV(p,q,a) for a in range(4))) for p in range(40) for q in range(40))+sum(((uD(0,p,q)+uD(1,p,q))*(uD(0,r,s)+uD(1,r,s))-uD(0,p,s)*uD(0,q,r)-uD(1,p,s)*uD(1,q,r))*uG(p,q,r,s) for p in range(40) for q in range(40) for r in range(40) for s in range(40))/2 < -30.5399

assert -38.2229 <= 9*ee()-con+enn-2*trc
```

The certificate's arrays, by value or by size: ua: 40; uA: 40 × 3; uC: 2 × 5 × 40; zz = [5.004329774912886, 2.0088232034310307, 2.0088232034310307, 1.1839478156958563]; bb = [0.2633139712952341, 0.12206481081701567, 0.12206481081701567, 0.0]; be: 4 × 5; ga: 4 × 5; wc: 7 × 7; ee = -1.581; cq: 12; cv: 12; cx: 12; cy: 12; cz: 12.

## Proof

Comments that start with `-->` or `/->` are Lean's own output: what is new in the first goal and its hypotheses before the next tactic, apart from very long entries. In them, … is a subterm that hasn't changed since that goal or hypothesis was last shown.

```lean
-- Left out here: 1280 repetitive declarations (Config, unit, unitOf, …, orbitals_of_gramSchmidt).
section
open QM Real Finset
noncomputable section
namespace W
lemma J (k:ℝ) (h:0<k) (c:Space) : ∫ x:Space, exp (-k*‖x-c‖) = 8*π/k^3 := …  -- left out, as it's proved elsewhere
def tau (b g:ℕ→ℝ) (r:ℝ) := ∑ j∈range 5,b j*exp (g j*r)
lemma tp {b g:ℕ→ℝ} (h:∀j<5,0<b j) (r:ℝ):0<tau b g r :=
  sum_pos (fun j hj=>mul_pos (h j (mem_range.1 hj)) (exp_pos _)) (by simp)
lemma tm {b g:ℕ→ℝ} (h:∀j<5,0<b j) (k:∀j<5,0 ≤ g j) {r s:ℝ} (l:r ≤ s):1/tau b g s ≤ 1/tau b g r := by
  refine one_div_le_one_div_of_le (tp h _) (sum_le_sum fun j hj=>?_)
  --> j : ℕ;  hj : j ∈ range 5  ⊢ b j * rexp (g j * r) ≤ b j * rexp (g j * s)
  have:=h j (mem_range.1 hj); have:=k j (mem_range.1 hj)
  --> this✝ : 0 < b j;  this : 0 ≤ g j
  gcongr
lemma ts {b g:ℕ→ℝ} (h:∀j<5,0<b j) (k:∀j<5,0 ≤ g j) (c:Space):Slow fun x=>1/tau b g ‖x-c‖ :=
  Slow.of_bounded (by unfold tau;fun_prop) (1/tau b g 0) fun x=>by
    --> ⊢ |1 / tau b g ‖x - c‖| ≤ 1 / tau b g 0
    rw [abs_of_pos (one_div_pos.2 (tp h _))];/-> ⊢ 1 / tau b g ‖x - c‖ ≤ 1 / tau b g 0 -/ exact tm h k (norm_nonneg _)
lemma baz {b g:ℕ→ℝ} {z:ℝ} (hz:0<z) (h:∀j<5,0<b j) (k:∀j<5,0 ≤ g j) (l:∀j<5,0<2*z-g j) (c:Space) {u:Space→ℝ} (hu:Test u):
    (∫x,exp (-z*‖x-c‖)*u x)^2/(∑j∈range 5,b j*(8*π/(2*z-g j)^3)) ≤ ∫x,1/tau b g ‖x-c‖*u x^2 := by
  set I:=∑j∈range 5,b j*(8*π/(2*z-g j)^3)
  --> ⊢ (∫ (x : Space), rexp (-z * ‖x - c‖) * u x) ^ 2 / I ≤ ∫ (x : Space), 1 / tau b g ‖x - c‖ * u x ^ 2
  set m:=∫x,exp (-z*‖x-c‖)*u x with hm
  --> ⊢ m ^ 2 / I ≤ ∫ (x : Space), 1 / tau b g ‖x - c‖ * u x ^ 2
  have i:∀j∈range 5,Integrable fun x:Space=>b j*exp (-(2*z-g j)*‖x-c‖) := fun j hj=>by
    --> j : ℕ;  hj : j ∈ range 5  ⊢ Integrable (fun x => b j * rexp (-(2 * z - g j) * ‖x - c‖)) volume
    have:=l j (mem_range.1 hj)
    --> this : 0 < 2 * z - g j
    fun_prop (disch:=assumption)
  have e (r:ℝ):∑j∈range 5,b j*exp (-(2*z-g j)*r)=tau b g r*exp (-z*r)^2 := by
    rw [tau,sum_mul];refine sum_congr rfl fun j _=>?_
    --> j : ℕ;  x✝ : j ∈ range 5
    --> ⊢ b j * rexp (-(2 * z - g j) * r) = b j * rexp (g j * r) * rexp (-z * r) ^ 2
    rw [sq,mul_assoc,←exp_add,←exp_add];congr 2;/-> ⊢ -(2 * z - g j) * r = g j * r + (-z * r + -z * r) -/ ring
  have i1:Integrable fun x=>2*(m/I)*(exp (-z*‖x-c‖)*u x) := by fun_prop (disch:=assumption)
  have i2:=(integrable_finsetSum _ i).const_mul ((m/I)^2)
  --> i2 : Integrable (fun x => (m / I) ^ 2 * ∑ i ∈ range 5, b i * rexp (-(2 * z - g i) * ‖x - c‖)) volume
  have i3 (v:Space→ℝ) (hv:Weight v):Integrable fun x=>v x*u x^2 := by fun_prop
  have H:=integral_mono (i1.sub i2) (i3 _ (ts h k c).weight) (fun x=>by
    --> x : Space
    --> ⊢ ((fun x => 2 * (m / I) * (rexp (-z * ‖x - c‖) * u x)) - fun x => (m / I) ^ 2 * ∑ i ∈ range 5, b i * rexp (-(2 * z - g i) * ‖x - c‖)) x ≤ 1 / tau b g ‖x - c‖ * u x ^ 2
    simp only [Pi.sub_apply,e]
    --> ⊢ … - (m / I) ^ 2 * (tau b g ‖x - c‖ * rexp (-z * ‖x - c‖) ^ 2) ≤ 1 / tau b g ‖x - c‖ * u x ^ 2
    rw [one_div_mul_eq_div,le_div_iff₀ (tp h _)]
    --> ⊢ (… - …) * tau b g ‖x - c‖ ≤ u x ^ 2
    nlinarith [sq_nonneg (u x-m/I*tau b g ‖x-c‖*exp (-z*‖x-c‖))])
  --> H : ∫ (x : Space), ((fun x => 2 * (m / I) * (rexp (-z * ‖x - c‖) * u x)) - fun x => (m / I) ^ 2 * ∑ i ∈ range 5, b i * rexp (-(2 * z - g i) * ‖x - c‖)) x ≤ ∫ (x : Space), 1 / tau b g ‖x - c‖ * u x ^ 2
  rw [integral_sub' i1 i2,integral_const_mul,integral_const_mul,integral_finsetSum _ i,
    sum_congr rfl (fun j hj=>by rw [integral_const_mul,J _ (l j (mem_range.1 hj))])] at H
  --> H : (2 * (m / I) * ∫ (a : Space), rexp (-z * ‖a - c‖) * u a) - (m / I) ^ 2 * ∑ j ∈ range 5, b j * (8 * π / (2 * z - g j) ^ 3) ≤ …
  refine le_trans (le_of_eq ?_) H
  --> ⊢ m ^ 2 / I = (2 * (m / I) * ∫ (a : Space), rexp (-z * ‖a - c‖) * u a) - (m / I) ^ 2 * ∑ j ∈ range 5, b j * (8 * π / (2 * z - g j) ^ 3)
  change m^2/I=2*(m/I)*m-(m/I)^2*I
  by_cases q:I=0
  --> q : I = 0
  · simp [q]
  --> q : ¬I = 0
  · field_simp;/-> ⊢ m ^ 2 = m ^ 2 * (2 - 1) -/ ring
def th (b r:ℝ):=π/2*exp (-b*r^2)
@[fun_prop] lemma sm (b:ℝ) (c:Space):ContDiff ℝ (⊤:ℕ∞) fun x=>th b ‖x-c‖ :=
  contDiff_const.mul (contDiff_const.mul ((contDiff_id.sub contDiff_const).norm_sq ℝ)).exp
lemma im (b:ℝ) (c x:Space) {u:Space→ℝ} (hu:Test u):
    gradSq (fun x=>sin (th b ‖x-c‖)*u x) x+gradSq (fun x=>cos (th b ‖x-c‖)*u x) x=gradSq u x+4*(b*‖x-c‖*th b ‖x-c‖)^2*u x^2 := by
  have d:DifferentiableAt ℝ (fun x=>th b ‖x-c‖) x:=(sm b c).differentiable (by simp) x
  have n:DifferentiableAt ℝ (fun x:Space=>‖x-c‖^2) x:=(differentiableAt_id.sub_const c).norm_sq ℝ
  have p (k):pd (QM.unit k) (fun x=>th b ‖x-c‖) x= -2*b*th b ‖x-c‖*(x k-c k) := by
    refine (pd_comp (f:=fun x:Space=>‖x-c‖^2) (((hasDerivAt_id' _).const_mul (-b)).exp.const_mul (π/2)) n).trans ?_
    --> ⊢ π / 2 * (rexp (-b * ‖x - c‖ ^ 2) * (-b * 1)) * pd (unit k) (fun x => ‖x - c‖ ^ 2) x = …
    rw [pd_norm_sq,th];/-> ⊢ … * (2 * (x.ofLp k - c.ofLp k)) = -2 * b * (π / 2 * rexp (-b * ‖x - c‖ ^ 2)) * (x.ofLp k - c.ofLp k) -/ ring
  have e:‖x-c‖^2=∑k,(x k-c k)^2 := by simp [EuclideanSpace.norm_sq_eq]
  simp only [gradSq,pd_mul d.sin hu.differentiableAt,pd_mul d.cos hu.differentiableAt,pd_comp (hasDerivAt_sin _) d,pd_comp (hasDerivAt_cos _) d,p,mul_pow,e,Fin.sum_univ_three]
  have:=sin_sq_add_cos_sq (th b ‖x-c‖)
  --> this : sin (th b ‖x - c‖) ^ 2 + cos (th b ‖x - c‖) ^ 2 = 1  ⊢ (long)
  linear_combination (pd (QM.unit 0) u x^2+pd (QM.unit 1) u x^2+pd (QM.unit 2) u x^2+4*(b*th b ‖x-c‖*u x)^2*((x 0-c 0)^2+(x 1-c 1)^2+(x 2-c 2)^2))*this
lemma step {b g:ℕ→ℝ} {z L:ℝ} (hz:0<z) (h:∀j<5,0<b j) (k:∀j<5,0 ≤ g j) (l:∀j<5,0<2*z-g j) (c:Space) (B:ℝ) {u:Space→ℝ} (hu:Test u)
    (hL:3*z^5/(8*π)-1/(∑j∈range 5,b j*(8*π/(2*z-g j)^3)) ≤ L):
    (∫x,gradSq (fun x=>cos (th B ‖x-c‖)*u x) x)/2 ≤ (∫x,gradSq u x)/2+
    (∫x,(2*(B*‖x-c‖*th B ‖x-c‖)^2+sin (th B ‖x-c‖)^2*(z^2/8+1/tau b g ‖x-c‖-z/‖x-c‖))*u x^2)+L*(∫x,exp (-z*‖x-c‖)*(sin (th B ‖x-c‖)*u x))^2 := by
  have s:=hu.smooth_mul (sm B c).sin
  --> s : Test fun x => sin (th B ‖x - c‖) * u x
  have t:=hu.smooth_mul (sm B c).cos
  --> t : Test fun x => cos (th B ‖x - c‖) * u x
  have H:=hydrogen_gap hz c s
  --> H : (-z ^ 2 / 8 * ∫ (x : Space), (sin (th B ‖x - c‖) * u x) ^ 2) - 3 * z ^ 5 / (8 * π) * (∫ (x : Space), rexp (-z * ‖x - c‖) * (sin (th B ‖x - c‖) * u x)) ^ 2 ≤ form₁ (fun x => -z / ‖x - c‖) (fun x => sin (th B ‖x - c‖) * u x) fun x => sin (th B ‖x - c‖) * u x
  rw [form₁_self (by fun_prop) s.trial] at H
  --> H : … ≤ (∫ (x : Space), gradSq (fun x => sin (th B ‖x - c‖) * u x) x) / 2 + ∫ (x : Space), -z / ‖x - c‖ * (sin (th B ‖x - c‖) * u x) ^ 2
  have K:=baz hz h k l c s
  --> K : (∫ (x : Space), rexp (-z * ‖x - c‖) * (sin (th B ‖x - c‖) * u x)) ^ 2 / ∑ j ∈ range 5, b j * (8 * π / (2 * z - g j) ^ 3) ≤ ∫ (x : Space), 1 / tau b g ‖x - c‖ * (sin (th B ‖x - c‖) * u x) ^ 2
  have E (f p v w:Space→ℝ) (hf:Test f) (hp:Test p) (hv:Weight v) (hw:Weight w):
      ∫x,((gradSq f x+gradSq p x-gradSq u x)/2+z^2/8*f x^2+v x*f x^2+w x*f x^2)=((∫x,gradSq f x)+(∫x,gradSq p x)-∫x,gradSq u x)/2+z^2/8*(∫x,f x^2)+(∫x,v x*f x^2)+∫x,w x*f x^2 := by
    simp (disch:=fun_prop) only [integral_add,integral_sub,integral_div,integral_const_mul]
  have F:=E _ _ _ (fun x=> -z/‖x-c‖) s t (ts h k c).weight (by fun_prop)
  have G:(∫x,(2*(B*‖x-c‖*th B ‖x-c‖)^2+sin (th B ‖x-c‖)^2*(z^2/8+1/tau b g ‖x-c‖-z/‖x-c‖))*u x^2)=_:=Eq.trans (by congr 1;ext x;rw [im B c x hu];ring) F
  rw [G]
  --> ⊢ … ≤ (∫ (x : Space), gradSq u x) / 2 + ((((((∫ (x : Space), gradSq (fun x => sin (th B ‖x - c‖) * u x) x) + ∫ (x : Space), gradSq (fun x => cos (th B ‖x - c‖) * u x) x) - ∫ (x : Space), gradSq u x) / 2 + z ^ 2 / 8 * ∫ (x : Space), (sin (th B ‖x - c‖) * u x) ^ 2) + ∫ (x : Space), 1 / tau b g ‖x - c‖ * (sin (th B ‖x - c‖) * u x) ^ 2) + ∫ (x : Space), -z / ‖x - c‖ * (sin (th B ‖x - c‖) * u x) ^ 2) + …
  linear_combination H+K+mul_le_mul_of_nonneg_right hL (sq_nonneg (∫x,exp (-z*‖x-c‖)*(sin (th B ‖x-c‖)*u x)))
lemma th0 (b r:ℝ):0 ≤ th b r := by unfold th;/-> ⊢ 0 ≤ π / 2 * rexp (-b * r ^ 2) -/ positivity
lemma thm {b r s:ℝ} (h:0 ≤ b) (k:0 ≤ r) (l:r ≤ s):th b s ≤ th b r := by
  simp only [th,neg_mul];/-> ⊢ π / 2 * rexp (-(b * s ^ 2)) ≤ π / 2 * rexp (-(b * r ^ 2)) -/ gcongr
lemma sim {b r s:ℝ} (h:0 ≤ b) (k:0 ≤ r) (l:r ≤ s):sin (th b s)^2 ≤ sin (th b r)^2 := by
  have a:th b r ≤ π/2:=by simpa [th] using thm h le_rfl k
  have:=thm h k l;have:=th0 b s;have:=pi_pos
  --> this✝¹ : th b s ≤ th b r;  this✝ : 0 ≤ th b s;  this : 0 < π
  exact pow_le_pow_left₀ (sin_nonneg_of_nonneg_of_le_pi (th0 _ _) (by linarith)) (sin_le_sin_of_le_of_le_pi_div_two (by linarith) a (by linarith)) 2
lemma soft {m r s:ℝ} (h:0 ≤ m) (k:0 ≤ r) (l:r ≤ s):softCoulomb m s ≤ softCoulomb m r := by
  refine mul_le_mul_of_nonneg_left (intervalIntegral.integral_mono h (Continuous.intervalIntegrable (by fun_prop) _ _) (Continuous.intervalIntegrable (by fun_prop) _ _) fun t=>?_) (by positivity)
  simp only [neg_mul];gcongr
end W
end
end

-- Module N
section
open Numerics
noncomputable def RR (a:ℕ):Space:=!₂[nX a,nY a,nW a]
lemma nre (x y:Space):‖x-y‖=nr (x 0-y 0) (x 1-y 1) (x 2-y 2) := by
  simp [EuclideanSpace.norm_eq,nr,Fin.sum_univ_three]
lemma nuc:nuclei=[(nZ 0,RR 0),(nZ 3,RR 3),(nZ 1,RR 1),(nZ 2,RR 2)] := by
  simp [nuclei,nZ,RR,nX,nY,nW]
lemma nus (f:ℝ×Space→ℝ):(nuclei.map f).sum=∑a∈Finset.range 4,f (nZ a,RR a) := by
  simp [nuc,Finset.sum_range_succ];/-> ⊢ f (nZ 0, RR 0) + (f (nZ 3, RR 3) + (f (nZ 1, RR 1) + f (nZ 2, RR 2))) = f (nZ 0, RR 0) + f (nZ 1, RR 1) + f (nZ 2, RR 2) + f (nZ 3, RR 3) -/ ring
lemma nue:nuclearRepulsion nuclei=enn := by
  simp [nuc,nuclearRepulsion,nre,enn,nn,RR];ring
end

-- Module B
def B.Facts : Prop :=
  (((Numerics.«ee») < (-(1.4 : ℝ))) ∧ ((Numerics.«zz» (3 : ℕ)) < (1.2 : ℝ))) ∧
  (∀ «a» : ℕ, «a» < (4 : ℕ) → (((0 : ℝ) < (Numerics.«zz» «a»)) ∧ (((Numerics.«zz» «a») < (6 : ℝ)) ∧ ((0 : ℝ) ≤ (Numerics.«bb» «a»))))) ∧
  (∀ «a» : ℕ, «a» < (3 : ℕ) → ((0.1 : ℝ) < (Numerics.«bb» … (the rest restates the numerics in Lean)
section
open QM Real Finset Numerics
noncomputable section
namespace W
def pp (r:ℕ→ℝ) (a:ℕ):=∏j∈range a,(1-ss j (r j))
def GG (r:ℕ→ℝ) (a:ℕ):=pp r a*(2*(bb a*r a*ang a (r a))^2+ss a (r a)*(cc a (r a)-zz a/r a))
def CP (a:ℕ):Space:=!₂[cx a,cy a,cz a]
def UU (x:Space) (w:ℝ):=∑a∈range 12,cq a*softCoulomb (1/√(w+cv a)) ‖x-CP a‖-1/√(2*π*w)
def OK (x:Space):=∃w>0,ee+∑a∈range 4,(GG (fun j=>‖x-RR j‖) a+nZ a/‖x-RR a‖) ≤ UU x w
lemma s0 (a r):0 ≤ ss a r:=sq_nonneg _
lemma s1 (a r):ss a r ≤ 1:=sin_sq_le_one _
lemma p0 (r a):0 ≤ pp r a:=prod_nonneg fun _ _=>sub_nonneg.2 (s1 _ _)
lemma p1 (r a):pp r a ≤ 1:=prod_le_one (fun _ _=>sub_nonneg.2 (s1 _ _)) fun _ _=>sub_le_self _ (s0 _ _)
lemma cm (F:B.Facts) {a} (ha:a<4) {r s:ℝ} (h:r ≤ s):cc a s ≤ cc a r := by
  have ⟨⟨fe,_⟩,fz,fb,b3,fg,fv,fc,c3,fq,ft,_⟩:=F
  --> fe : ee < -1.4;  right✝¹ : zz 3 < 1.2;  fz : ∀ a < 4, 0 < zz a ∧ zz a < 6 ∧ 0 ≤ bb a
  --> fb : ∀ a < 3, 0.1 < bb a;  b3 : bb 3 = 0
  --> fg : ∀ a < 4, ∀ j < 5, 0 < be a j ∧ 0 ≤ ga a j ∧ 0 < 2 * zz a - ga a j;  fv : ∀ a < 12, 0 < cv a
  --> fc : ∀ a < 3, cc a 0 < 100;  c3 : cc 3 0 < 0.8;  fq : ∀ a < 12, 0 ≤ cq a
  --> ft : ∀ i < 8100, ∀ k < 90, tree 14 (↑(i % 90) - 44.5) (↑(i / 90) - 44.5) (↑k - 44.5) 0.5 = 0
  --> right✝ : True
  exact add_le_add le_rfl (tm (fun j k=>(fg a ha j k).1) (fun j k=>(fg a ha j k).2.1) h)
lemma qu {n l r h:ℝ} (a:0<r) (b:l ≤ r) (c:r ≤ h) (d:0<l∨n ≤ 0):n/r ≤ quo n l h := by
  unfold quo;split_ifs with k
  --> k : n ≤ 0  ⊢ n / r ≤ n / h
  · rw [div_le_div_iff₀ a (by linarith)];/-> ⊢ n * h ≤ n * r -/ nlinarith
  --> k : ¬n ≤ 0  ⊢ n / r ≤ n / l
  · exact div_le_div_of_nonneg_left (by linarith) (d.resolve_right k) b
lemma atm (F:B.Facts) (l r h:ℕ→ℝ) (l0:∀j,0 ≤ l j) (r0:∀j,0<r j) (lr:∀j,l j ≤ r j) (rh:∀j,r j ≤ h j) {a} (ha:a<4)
    (d:0<l a∨nZ a-zz a*(pp l a*ss a (h a)) ≤ 0):
    GG r a+nZ a/r a ≤ atom a (l a) (h a) (pp h a) (pp l a*ss a (h a)) (pp h a*ss a (l a)) := by
  have ⟨⟨fe,_⟩,fz,fb,b3,fg,fv,fc,c3,fq,ft,_⟩:=F
  --> fe : ee < -1.4;  right✝¹ : zz 3 < 1.2;  fz : ∀ a < 4, 0 < zz a ∧ zz a < 6 ∧ 0 ≤ bb a
  --> fb : ∀ a < 3, 0.1 < bb a;  b3 : bb 3 = 0
  --> fg : ∀ a < 4, ∀ j < 5, 0 < be a j ∧ 0 ≤ ga a j ∧ 0 < 2 * zz a - ga a j;  fv : ∀ a < 12, 0 < cv a
  --> fc : ∀ a < 3, cc a 0 < 100;  c3 : cc 3 0 < 0.8;  fq : ∀ a < 12, 0 ≤ cq a
  --> ft : ∀ i < 8100, ∀ k < 90, tree 14 (↑(i % 90) - 44.5) (↑(i / 90) - 44.5) (↑k - 44.5) 0.5 = 0
  --> right✝ : True
  obtain ⟨z,-,b⟩:=fz a ha
  --> z : 0 < zz a;  b : 0 ≤ bb a
  have pm (u v:ℕ→ℝ) (i:∀j,0 ≤ u j) (k:∀j,u j ≤ v j):pp u a ≤ pp v a:=
    prod_le_prod (fun _ _=>sub_nonneg.2 (s1 _ _)) fun j hj=>sub_le_sub_left (sim (fz j ((mem_range.1 hj).trans ha)).2.2 (i j) (k j)) _
  have P:=pm r h (fun j=>(r0 j).le) rh
  --> P : pp r a ≤ pp h a
  have R:=r0 a
  --> R : 0 < r a
  have y1:pp l a*ss a (h a) ≤ pp r a*ss a (r a):=mul_le_mul (pm l r l0 lr) (sim b R.le (rh a)) (s0 _ _) (p0 _ _)
  have y2:pp r a*ss a (r a) ≤ pp h a*ss a (l a):=mul_le_mul P (sim b (l0 a) (lr a)) (s0 _ _) (p0 _ _)
  have D:pp r a*(2*(bb a*r a*ang a (r a))^2) ≤ pp h a*(2*(bb a*h a*ang a (l a))^2):=by
    have:=p0 h a;have:=rh a;have:=R.trans_le (rh a)
    --> this✝¹ : 0 ≤ pp h a;  this✝ : r a ≤ h a;  this : 0 < h a
    have:0 ≤ ang a (r a):=th0 _ _
    have:ang a (r a) ≤ ang a (l a):=thm b (l0 a) (lr a)
    gcongr
  have C:=mul_le_mul_of_nonneg_left (cm F ha (lr a)) (mul_nonneg (p0 r a) (s0 a (r a)))
  --> C : pp r a * ss a (r a) * cc a (r a) ≤ pp r a * ss a (r a) * cc a (l a)
  have q1:=qu R (lr a) (rh a) d
  --> q1 : (nZ a - zz a * (pp l a * ss a (h a))) / r a ≤ quo (nZ a - zz a * (pp l a * ss a (h a))) (l a) (h a)
  have q2:=qu (n:=nZ a-zz a*(pp h a*ss a (l a))) R (lr a) (rh a) (d.imp id fun k=>by nlinarith only [k,y1,y2,z])
  --> q2 : (nZ a - zz a * (pp h a * ss a (l a))) / r a ≤ quo (nZ a - zz a * (pp h a * ss a (l a))) (l a) (h a)
  unfold GG atom
  --> ⊢ pp r a * (2 * (bb a * r a * ang a (r a)) ^ 2 + ss a (r a) * (cc a (r a) - zz a / r a)) + nZ a / r a ≤ have c := cc a (l a); pp h a * (2 * (bb a * h a * ang a (l a)) ^ 2) + max (pp l a * ss a (h a) * c + quo (nZ a - zz a * (pp l a * ss a (h a))) (l a) (h a)) (pp h a * ss a (l a) * c + quo (nZ a - zz a * (pp h a * ss a (l a))) (l a) (h a))
  rcases le_total (cc a (l a)-zz a/r a) 0 with k|k
  --> k : cc a (l a) - zz a / r a ≤ 0
  · refine le_trans ?_ (add_le_add D (le_max_left _ _))
    --> ⊢ … ≤ pp r a * (2 * (bb a * r a * ang a (r a)) ^ 2) + (pp l a * ss a (h a) * cc a (l a) + …)
    linear_combination C+q1+mul_le_mul_of_nonpos_right y1 k
  --> k : 0 ≤ cc a (l a) - zz a / r a
  · refine le_trans ?_ (add_le_add D (le_max_right _ _))
    --> ⊢ … ≤ pp r a * (2 * (bb a * r a * ang a (r a)) ^ 2) + (pp h a * ss a (l a) * cc a (l a) + …)
    linear_combination C+q2+mul_le_mul_of_nonneg_right y2 k
lemma cel (F:B.Facts) (x c:Space) (n:∀a,x≠RR a) (r:ℝ) (r0:0<r) (d:‖x-c‖ ≤ r) (H:0<cell (c 0) (c 1) (c 2) r):OK x := by
  have ⟨⟨fe,_⟩,fz,fb,b3,fg,fv,fc,c3,fq,ft,_⟩:=F
  --> fe : ee < -1.4;  right✝¹ : zz 3 < 1.2;  fz : ∀ a < 4, 0 < zz a ∧ zz a < 6 ∧ 0 ≤ bb a
  --> fb : ∀ a < 3, 0.1 < bb a;  b3 : bb 3 = 0
  --> fg : ∀ a < 4, ∀ j < 5, 0 < be a j ∧ 0 ≤ ga a j ∧ 0 < 2 * zz a - ga a j;  fv : ∀ a < 12, 0 < cv a
  --> fc : ∀ a < 3, cc a 0 < 100;  c3 : cc 3 0 < 0.8;  fq : ∀ a < 12, 0 ≤ cq a
  --> ft : ∀ i < 8100, ∀ k < 90, tree 14 (↑(i % 90) - 44.5) (↑(i / 90) - 44.5) (↑k - 44.5) 0.5 = 0
  --> right✝ : True
  have e (a):nr (c 0-nX a) (c 1-nY a) (c 2-nW a)=‖c-RR a‖:=(nre c (RR a)).symm
  have e2 (a):nr (c 0-cx a) (c 1-cy a) (c 2-cz a)=‖c-CP a‖:=(nre c (CP a)).symm
  have hi (p:Space):‖x-p‖ ≤ ‖c-p‖+r:=by linarith [norm_sub_le_norm_sub_add_norm_sub x c p]
  have lo (p:Space):max 0 (‖c-p‖-r) ≤ ‖x-p‖:=max_le (norm_nonneg _) (by linarith [norm_sub_le_norm_sub_add_norm_sub c x p,norm_sub_rev x c])
  simp only [cell,e] at H
  split_ifs at H with k
  swap
  --> k : ¬(∑ x ∈ range 4, if r < ‖c - RR x‖ ∨ nZ x - zz x * ((∏ x ∈ range x, (1 - ss x (max 0 (‖c - RR x‖ - r)))) * ss x (‖c - RR x‖ + r)) ≤ 0 then 0 else 1) = 0
  --> H : 0 < -1
  · linarith
  --> k : (∑ x ∈ range 4, if r < ‖c - RR x‖ ∨ nZ x - zz x * ((∏ x ∈ range x, (1 - ss x (max 0 (‖c - RR x‖ - r)))) * ss x (‖c - RR x‖ + r)) ≤ 0 then 0 else 1) = 0
  --> H : 0 < pot (c.ofLp 0) (c.ofLp 1) (c.ofLp 2) r (rexp (wid (c.ofLp 0) (c.ofLp 1) (c.ofLp 2))) - ∑ x ∈ range 4, atom x (max 0 (‖c - RR x‖ - r)) (‖c - RR x‖ + r) (∏ x ∈ range x, (1 - ss x (‖c - RR x‖ + r))) ((∏ x ∈ range x, (1 - ss x (max 0 (‖c - RR x‖ - r)))) * ss x (‖c - RR x‖ + r)) ((∏ x ∈ range x, (1 - ss x (‖c - RR x‖ + r))) * ss x (max 0 (‖c - RR x‖ - r))) - ee
  simp only [sum_eq_zero_iff,ite_eq_left_iff,one_ne_zero,imp_false,not_not] at k
  --> k : ∀ i ∈ range 4, r < ‖c - RR i‖ ∨ nZ i - zz i * ((∏ x ∈ range i, (1 - ss x (max 0 (‖c - RR x‖ - r)))) * ss i (‖c - RR i‖ + r)) ≤ 0
  refine ⟨exp (wid (c 0) (c 1) (c 2)),exp_pos _,?_⟩
  --> ⊢ ee + ∑ a ∈ range 4, (GG (fun j => ‖x - RR j‖) a + nZ a / ‖x - RR a‖) ≤ UU x (rexp (wid (c.ofLp 0) (c.ofLp 1) (c.ofLp 2)))
  have A:=sum_le_sum (s:=range 4) fun a ha=>atm F (fun j=>max 0 (‖c-RR j‖-r)) (fun j=>‖x-RR j‖) (fun j=>‖c-RR j‖+r) (fun _=>le_max_left _ _) (fun j=>norm_sub_pos_iff.2 (n j)) (fun _=>lo _) (fun _=>hi _) (mem_range.1 ha) ((k a ha).imp (fun h=>lt_max_of_lt_right (sub_pos.2 h)) id)
  --> A : ∑ i ∈ range 4, (GG (fun j => ‖x - RR j‖) i + nZ i / ‖x - RR i‖) ≤ ∑ i ∈ range 4, atom i (max 0 (‖c - RR i‖ - r)) (‖c - RR i‖ + r) (pp (fun j => ‖c - RR j‖ + r) i) (pp (fun j => max 0 (‖c - RR j‖ - r)) i * ss i (‖c - RR i‖ + r)) (pp (fun j => ‖c - RR j‖ + r) i * ss i (max 0 (‖c - RR i‖ - r)))
  have P (w):pot (c 0) (c 1) (c 2) r w ≤ UU x w:=by
    refine sub_le_sub_right (sum_le_sum fun a ha=>mul_le_mul_of_nonneg_left ?_ (fq a (mem_range.1 ha))) _
    --> a : ℕ;  ha : a ∈ range 12
    --> ⊢ sof (1 / √(w + cv a)) (nr (c.ofLp 0 - cx a) (c.ofLp 1 - cy a) (c.ofLp 2 - cz a) + r) ≤ softCoulomb (1 / √(w + cv a)) ‖x - CP a‖
    rw [e2,sof,←softCoulomb_eq_erf _ (by positivity)]
    --> ⊢ softCoulomb (1 / √(w + cv a)) (‖c - CP a‖ + r) ≤ softCoulomb (1 / √(w + cv a)) ‖x - CP a‖
    exact soft (by positivity) (norm_nonneg _) (hi _)
  simp only [pp] at A
  --> A : … ≤ ∑ x ∈ range 4, atom x (max 0 (‖c - RR x‖ - r)) (‖c - RR x‖ + r) (∏ x ∈ range x, (1 - ss x (‖c - RR x‖ + r))) ((∏ x ∈ range x, (1 - ss x (max 0 (‖c - RR x‖ - r)))) * ss x (‖c - RR x‖ + r)) ((∏ x ∈ range x, (1 - ss x (‖c - RR x‖ + r))) * ss x (max 0 (‖c - RR x‖ - r)))
  linarith [P (exp (wid (c 0) (c 1) (c 2)))]
lemma tre (F:B.Facts) (p:Space) (ne:∀a,p≠RR a) (n:ℕ):∀x y z h:ℝ,0<h→ |p 0-x| ≤ h→ |p 1-y| ≤ h→ |p 2-z| ≤ h→tree n x y z h=0→OK p := by
  induction n with
  --> ⊢ ∀ (x y z h : ℝ), 0 < h → |p.ofLp 0 - x| ≤ h → |p.ofLp 1 - y| ≤ h → |p.ofLp 2 - z| ≤ h → tree 0 x y z h = 0 → OK p
  | zero=>intro x y z h _ _ _ _ H;rw [tree] at H;/-> x y z h : ℝ;  a✝³ : 0 < h;  a✝² : |p.ofLp 0 - x| ≤ h;  a✝¹ : |p.ofLp 1 - y| ≤ h;  a✝ : |p.ofLp 2 - z| ≤ h;  H : (if 0 = 0 then 1 else if 0 < cell x y z (1.7321 * h) then 0 else ∑ i ∈ range 2, ∑ j ∈ range 2, ∑ k ∈ range 2, tree (0 - 1) (x + (↑i - 0.5) * h) (y + (↑j - 0.5) * h) (z + (↑k - 0.5) * h) (h / 2)) = 0 -/ simp at H
  | succ n ih=>
    --> ih : ∀ (x y z h : ℝ), 0 < h → |p.ofLp 0 - x| ≤ h → |p.ofLp 1 - y| ≤ h → |p.ofLp 2 - z| ≤ h → tree n x y z h = 0 → OK p
    --> ⊢ ∀ (x y z h : ℝ), 0 < h → |p.ofLp 0 - x| ≤ h → |p.ofLp 1 - y| ≤ h → |p.ofLp 2 - z| ≤ h → tree (n + 1) x y z h = 0 → OK p
    intro x y z h h0 a b c H
    --> x y z h : ℝ;  h0 : 0 < h;  a : |p.ofLp 0 - x| ≤ h;  b : |p.ofLp 1 - y| ≤ h;  c : |p.ofLp 2 - z| ≤ h
    --> H : tree (n + 1) x y z h = 0
    rw [tree,if_neg (by omega)] at H
    --> H : (if 0 < cell x y z (1.7321 * h) then 0 else ∑ i ∈ range 2, ∑ j ∈ range 2, ∑ k ∈ range 2, tree (n + 1 - 1) (x + (↑i - 0.5) * h) (y + (↑j - 0.5) * h) (z + (↑k - 0.5) * h) (h / 2)) = 0
    split_ifs at H with k
    --> k : 0 < cell x y z (1.7321 * h);  H : 0 = 0
    · refine cel F p !₂[x,y,z] ne (1.7321*h) (by positivity) ?_ k
      --> ⊢ ‖p - !₂[x, y, z]‖ ≤ 1.7321 * h
      rw [nre];change √((p 0-x)^2+(p 1-y)^2+(p 2-z)^2) ≤ _
      --> ⊢ √((p.ofLp 0 - x) ^ 2 + (p.ofLp 1 - y) ^ 2 + (p.ofLp 2 - z) ^ 2) ≤ 1.7321 * h
      have S {t:ℝ} (q:|t| ≤ h):t^2 ≤ h^2:=sq_le_sq' (abs_le.1 q).1 (abs_le.1 q).2
      exact sqrt_le_iff.2 ⟨by positivity,by nlinarith [S a,S b,S c,sq_nonneg h]⟩
    --> k : ¬0 < cell x y z (1.7321 * h)
    --> H : ∑ i ∈ range 2, ∑ j ∈ range 2, ∑ k ∈ range 2, tree (n + 1 - 1) (x + (↑i - 0.5) * h) (y + (↑j - 0.5) * h) (z + (↑k - 0.5) * h) (h / 2) = 0
    · have S {t u:ℝ} (q:|t-u| ≤ h):∃i∈range 2,|t-(u+((i:ℕ)-0.5)*h)| ≤ h/2:=by
        rw [abs_le] at q
        --> q : -h ≤ t - u ∧ t - u ≤ h
        rcases le_total t u with l|l
        --> l : t ≤ u
        · exact ⟨0,by simp,by rw [abs_le];push_cast;/-> ⊢ -(h / 2) ≤ t - (u + (0 - 0.5) * h) ∧ t - (u + (0 - 0.5) * h) ≤ h / 2 -/ constructor<;>linarith⟩
        --> l : u ≤ t
        · exact ⟨1,by simp,by rw [abs_le];push_cast;/-> ⊢ -(h / 2) ≤ t - (u + (1 - 0.5) * h) ∧ t - (u + (1 - 0.5) * h) ≤ h / 2 -/ constructor<;>linarith⟩
      obtain ⟨i,hi,a⟩:=S a;obtain ⟨j,hj,b⟩:=S b;obtain ⟨k,hk,c⟩:=S c
      --> i : ℕ;  hi : i ∈ range 2;  a : |p.ofLp 0 - (x + (↑i - 0.5) * h)| ≤ h / 2;  j : ℕ;  hj : j ∈ range 2
      --> b : |p.ofLp 1 - (y + (↑j - 0.5) * h)| ≤ h / 2;  k : ℕ;  hk : k ∈ range 2
      --> c : |p.ofLp 2 - (z + (↑k - 0.5) * h)| ≤ h / 2
      simp only [sum_eq_zero_iff] at H
      --> H : ∀ i ∈ range 2, ∀ i_1 ∈ range 2, ∀ i_2 ∈ range 2, tree (n + 1 - 1) (x + (↑i - 0.5) * h) (y + (↑i_1 - 0.5) * h) (z + (↑i_2 - 0.5) * h) (h / 2) = 0
      exact ih _ _ _ _ (by positivity) a b c (H i hi j hj k hk)
lemma far (F:B.Facts) (x:Space) (H:∀a,40 ≤ ‖x-RR a‖):OK x := by
  have ⟨⟨fe,_⟩,fz,fb,b3,fg,fv,fc,c3,fq,ft,_⟩:=F
  --> fe : ee < -1.4;  right✝¹ : zz 3 < 1.2;  fz : ∀ a < 4, 0 < zz a ∧ zz a < 6 ∧ 0 ≤ bb a
  --> fb : ∀ a < 3, 0.1 < bb a;  b3 : bb 3 = 0
  --> fg : ∀ a < 4, ∀ j < 5, 0 < be a j ∧ 0 ≤ ga a j ∧ 0 < 2 * zz a - ga a j;  fv : ∀ a < 12, 0 < cv a
  --> fc : ∀ a < 3, cc a 0 < 100;  c3 : cc 3 0 < 0.8;  fq : ∀ a < 12, 0 ≤ cq a
  --> ft : ∀ i < 8100, ∀ k < 90, tree 14 (↑(i % 90) - 44.5) (↑(i / 90) - 44.5) (↑k - 44.5) 0.5 = 0
  --> right✝ : True
  have A (r:ℕ→ℝ) (a) (ha:a<4) (h:40 ≤ r a):GG r a+nZ a/r a ≤ (if a=3 then 0.8 else 0.1)+nZ a/40:=by
    refine add_le_add ?_ (div_le_div_of_nonneg_left (by unfold nZ;split_ifs<;>norm_num) (by norm_num) h)
    --> ⊢ GG r a ≤ if a = 3 then 0.8 else 0.1
    refine le_trans (mul_le_mul_of_nonneg_left ?_ (p0 r a)) (mul_le_of_le_one_left (by split_ifs<;>norm_num) (p1 r a))
    --> ⊢ 2 * (bb a * r a * ang a (r a)) ^ 2 + ss a (r a) * (cc a (r a) - zz a / r a) ≤ if a = 3 then 0.8 else 0.1
    have R:0 ≤ r a:=by linarith
    have C:cc a (r a)-zz a/r a ≤ cc a 0:=by linarith [cm F ha R,div_nonneg (fz a ha).1.le R]
    have S:=s0 a (r a)
    --> S : 0 ≤ ss a (r a)
    split_ifs with k
    --> k : a = 3  ⊢ 2 * (bb a * r a * ang a (r a)) ^ 2 + ss a (r a) * (cc a (r a) - zz a / r a) ≤ 0.8
    · subst k;rw [b3];/-> ha : 3 < 4;  h : 40 ≤ r 3;  R : 0 ≤ r 3;  C : cc 3 (r 3) - zz 3 / r 3 ≤ cc 3 0;  S : 0 ≤ ss 3 (r 3)  ⊢ 2 * (0 * r 3 * ang 3 (r 3)) ^ 2 + ss 3 (r 3) * (cc 3 (r 3) - zz 3 / r 3) ≤ 0.8 -/ nlinarith [s1 3 (r 3)]
    --> k : ¬a = 3  ⊢ 2 * (bb a * r a * ang a (r a)) ^ 2 + ss a (r a) * (cc a (r a) - zz a / r a) ≤ 0.1
    have b:=fb a (by omega);have c:=fc a (by omega)
    --> b : 0.1 < bb a;  c : cc a 0 < 100
    have t:0 ≤ ang a (r a):=th0 _ _
    have E:ang a (r a)*(bb a*r a^2) ≤ 1.6:=calc
      _ ≤ ang a (r a)*exp (bb a*r a^2):=mul_le_mul_of_nonneg_left (by linarith [add_one_le_exp (bb a*r a^2)]) t
      _=π/2:=by rw [ang,mul_assoc,←exp_add];/-> ⊢ π / 2 * rexp (-bb a * r a ^ 2 + bb a * r a ^ 2) = π / 2 -/ simp
      _ ≤ _:=by linarith [pi_lt_d2]
    have br:4 ≤ bb a*r a:=by nlinarith only [b,h]
    have u:0 ≤ bb a*r a*ang a (r a):=mul_nonneg (by linarith) t
    have v:bb a*r a*ang a (r a) ≤ 0.04:=by nlinarith only [u,E,h]
    have w:ang a (r a) ≤ 0.01:=by nlinarith only [v,br,t]
    have s:ss a (r a) ≤ ang a (r a)^2:=sin_sq_le_sq
    linarith [pow_le_pow_left₀ u v 2,pow_le_pow_left₀ t w 2,mul_le_mul_of_nonneg_left (C.trans c.le) S]
  have S:=sum_le_sum (s:=range 4) fun a ha=>A (fun j=>‖x-RR j‖) a (mem_range.1 ha) (H a)
  --> S : ∑ i ∈ range 4, (GG (fun j => ‖x - RR j‖) i + nZ i / ‖x - RR i‖) ≤ ∑ i ∈ range 4, ((if i = 3 then 0.8 else 0.1) + nZ i / 40)
  have T:∑a∈range 4,((if a=3 then (0.8:ℝ) else 0.1)+nZ a/40)=1.35:=by norm_num [sum_range_succ,nZ]
  refine ⟨100,by norm_num,?_⟩
  --> ⊢ ee + ∑ a ∈ range 4, (GG (fun j => ‖x - RR j‖) a + nZ a / ‖x - RR a‖) ≤ UU x 100
  have P:0 ≤ ∑a∈range 12,cq a*softCoulomb (1/√(100+cv a)) ‖x-CP a‖:=sum_nonneg fun a ha=>mul_nonneg (fq a (mem_range.1 ha)) (softCoulomb_nonneg (by positivity) _)
  have Q:1/√(2*π*100) ≤ 1/20:=one_div_le_one_div_of_le (by norm_num) (le_sqrt_of_sq_le (by linarith [pi_gt_three]))
  unfold UU;/-> ⊢ … ≤ ∑ a ∈ range 12, cq a * softCoulomb (1 / √(100 + cv a)) ‖x - CP a‖ - 1 / √(2 * π * 100) -/ linarith
lemma ok (F:B.Facts) (x:Space) (n:∀a,x≠RR a):OK x := by
  have ⟨⟨fe,_⟩,fz,fb,b3,fg,fv,fc,c3,fq,ft,_⟩:=F
  --> fe : ee < -1.4;  right✝¹ : zz 3 < 1.2;  fz : ∀ a < 4, 0 < zz a ∧ zz a < 6 ∧ 0 ≤ bb a
  --> fb : ∀ a < 3, 0.1 < bb a;  b3 : bb 3 = 0
  --> fg : ∀ a < 4, ∀ j < 5, 0 < be a j ∧ 0 ≤ ga a j ∧ 0 < 2 * zz a - ga a j;  fv : ∀ a < 12, 0 < cv a
  --> fc : ∀ a < 3, cc a 0 < 100;  c3 : cc 3 0 < 0.8;  fq : ∀ a < 12, 0 ≤ cq a
  --> ft : ∀ i < 8100, ∀ k < 90, tree 14 (↑(i % 90) - 44.5) (↑(i / 90) - 44.5) (↑k - 44.5) 0.5 = 0
  --> right✝ : True
  by_cases h:∀k,|x k|<45
  --> h : ∀ (k : Fin 3), |x.ofLp k| < 45
  · have S (k):∃i:ℕ,i<90∧|x k-(i-44.5)| ≤ 0.5:=by
      have q:=abs_lt.1 (h k)
      --> q : -45 < x.ofLp k ∧ x.ofLp k < 45
      have p:0 ≤ x k+45:=by linarith
      exact ⟨⌊x k+45⌋₊,(Nat.floor_lt p).2 (by push_cast;linarith),abs_le.2 ⟨by linarith [Nat.floor_le p],by linarith [Nat.lt_floor_add_one (x k+45)]⟩⟩
    obtain ⟨i,hi,a⟩:=S 0;obtain ⟨j,hj,b⟩:=S 1;obtain ⟨k,hk,c⟩:=S 2
    --> i : ℕ;  hi : i < 90;  a : |x.ofLp 0 - (↑i - 44.5)| ≤ 0.5;  j : ℕ;  hj : j < 90
    --> b : |x.ofLp 1 - (↑j - 44.5)| ≤ 0.5;  k : ℕ;  hk : k < 90;  c : |x.ofLp 2 - (↑k - 44.5)| ≤ 0.5
    have T:=ft (i+90*j) (by omega) k hk
    --> T : tree 14 (↑((i + 90 * j) % 90) - 44.5) (↑((i + 90 * j) / 90) - 44.5) (↑k - 44.5) 0.5 = 0
    rw [show (i+90*j)%90=i by omega,show (i+90*j)/90=j by omega] at T
    --> T : tree 14 (↑i - 44.5) (↑j - 44.5) (↑k - 44.5) 0.5 = 0
    exact tre F x n _ _ _ _ _ (by norm_num) a b c T
  --> h : ¬∀ (k : Fin 3), |x.ofLp k| < 45
  · push Not at h
    --> h : ∃ k, 45 ≤ |x.ofLp k|
    obtain ⟨k,h⟩:=h
    --> k : Fin 3;  h : 45 ≤ |x.ofLp k|
    refine far F x fun a=>?_
    --> a : ℕ  ⊢ 40 ≤ ‖x - RR a‖
    have A:|x k-RR a k| ≤ ‖x-RR a‖:=PiLp.norm_apply_le (x-RR a) k
    have C:|RR a k| ≤ 5:=by fin_cases k<;>simp [RR,nX,nY,nW]<;>split_ifs<;>norm_num [abs_le]
    linarith [abs_sub_abs_le_abs_sub (x k) (RR a k)]
def VV (x:Space):=∑a∈range 4,GG (fun j=>‖x-RR j‖) a
def ch (a:ℕ) (x:Space):=∏j∈range a,cos (th (bb j) ‖x-RR j‖)
def ff (a:ℕ) (x:Space):=exp (-zz a*‖x-RR a‖)*(sin (th (bb a) ‖x-RR a‖)*ch a x)
lemma ch2 (a x):ch a x^2=pp (fun j=>‖x-RR j‖) a:=by
  simp only [ch,←prod_pow,cos_sq'];/-> ⊢ ∏ x_1 ∈ range a, (1 - sin (th (bb x_1) ‖x - RR x_1‖) ^ 2) = pp (fun j => ‖x - RR j‖) a -/ rfl
lemma wg (F:B.Facts) (a) (ha:a<4):Weight fun x=>GG (fun j=>‖x-RR j‖) a:=by
  have ⟨⟨fe,_⟩,fz,fb,b3,fg,fv,fc,c3,fq,ft,_⟩:=F
  --> fe : ee < -1.4;  right✝¹ : zz 3 < 1.2;  fz : ∀ a < 4, 0 < zz a ∧ zz a < 6 ∧ 0 ≤ bb a
  --> fb : ∀ a < 3, 0.1 < bb a;  b3 : bb 3 = 0
  --> fg : ∀ a < 4, ∀ j < 5, 0 < be a j ∧ 0 ≤ ga a j ∧ 0 < 2 * zz a - ga a j;  fv : ∀ a < 12, 0 < cv a
  --> fc : ∀ a < 3, cc a 0 < 100;  c3 : cc 3 0 < 0.8;  fq : ∀ a < 12, 0 ≤ cq a
  --> ft : ∀ i < 8100, ∀ k < 90, tree 14 (↑(i % 90) - 44.5) (↑(i / 90) - 44.5) (↑k - 44.5) 0.5 = 0
  --> right✝ : True
  have P:Slow fun x=>pp (fun j=>‖x-RR j‖) a:=.of_bounded (by unfold pp ss ang;fun_prop) 1 fun x=>by rw [abs_of_nonneg (p0 _ _)];/-> x : Space  ⊢ pp (fun j => ‖x - RR j‖) a ≤ 1 -/ exact p1 _ _
  have S:Slow fun x=>ss a ‖x-RR a‖:=.of_bounded (by unfold ss ang;fun_prop) 1 fun x=>by rw [abs_of_nonneg (s0 _ _)];/-> x : Space  ⊢ ss a ‖x - RR a‖ ≤ 1 -/ exact s1 _ _
  have T:Slow fun x=>th (bb a) ‖x-RR a‖:=.of_bounded (sm _ _).continuous.measurable (th (bb a) 0) fun x=>by rw [abs_of_nonneg (th0 _ _)];/-> x : Space  ⊢ th (bb a) ‖x - RR a‖ ≤ th (bb a) 0 -/ exact thm (fz a ha).2.2 le_rfl (norm_nonneg _)
  have K (p s t c:Space→ℝ) (_:Slow p) (_:Slow s) (_:Slow t) (_:Slow c):Weight fun x=>p x*(2*(bb a*‖x-RR a‖*t x)^2+s x*(zz a^2/8+c x-zz a/‖x-RR a‖)):=by fun_prop
  exact K _ _ _ _ P S T (ts (fun j k=>(fg a ha j k).1) (fun j k=>(fg a ha j k).2.1) (RR a))
lemma iw {u v:Space→ℝ} (h:Test u) (k:Weight v):Integrable fun x=>v x*u x^2:=by fun_prop
lemma wv (F:B.Facts):Weight VV:=Weight.sum _ fun a h=>wg F a (mem_range.1 h)
lemma one (F:B.Facts) (u) (hu:Test u):0*∫x,u x^2 ≤ form₁ VV u u+∑a∈range 4,lam a*(∫x,ff a x*u x)^2:=by
  have ⟨⟨fe,_⟩,fz,fb,b3,fg,fv,fc,c3,fq,ft,_⟩:=F
  --> fe : ee < -1.4;  right✝¹ : zz 3 < 1.2;  fz : ∀ a < 4, 0 < zz a ∧ zz a < 6 ∧ 0 ≤ bb a
  --> fb : ∀ a < 3, 0.1 < bb a;  b3 : bb 3 = 0
  --> fg : ∀ a < 4, ∀ j < 5, 0 < be a j ∧ 0 ≤ ga a j ∧ 0 < 2 * zz a - ga a j;  fv : ∀ a < 12, 0 < cv a
  --> fc : ∀ a < 3, cc a 0 < 100;  c3 : cc 3 0 < 0.8;  fq : ∀ a < 12, 0 ≤ cq a
  --> ft : ∀ i < 8100, ∀ k < 90, tree 14 (↑(i % 90) - 44.5) (↑(i / 90) - 44.5) (↑k - 44.5) 0.5 = 0
  --> right✝ : True
  have S (a) (ha:a<4):(∫x,gradSq (fun x=>ch (a+1) x*u x) x)/2 ≤ (∫x,gradSq (fun x=>ch a x*u x) x)/2+(∫x,GG (fun j=>‖x-RR j‖) a*u x^2)+lam a*(∫x,ff a x*u x)^2:=by
    have t:Test fun x=>ch a x*u x:=hu.smooth_mul (contDiff_prod fun j _=>(sm _ _).cos)
    have H:=step (L:=lam a) (fz a ha).1 (fun j k=>(fg a ha j k).1) (fun j k=>(fg a ha j k).2.1) (fun j k=>(fg a ha j k).2.2) (RR a) (bb a) t (le_max_right _ _)
    have e (x):ch (a+1) x*u x=cos (th (bb a) ‖x-RR a‖)*(ch a x*u x):=by simp only [ch,prod_range_succ];/-> ⊢ (∏ j ∈ range a, cos (th (bb j) ‖x - RR j‖)) * cos (th (bb a) ‖x - RR a‖) * u x = cos (th (bb a) ‖x - RR a‖) * ((∏ j ∈ range a, cos (th (bb j) ‖x - RR j‖)) * u x) -/ ring
    simp only [e]
    --> ⊢ (∫ (x : Space), gradSq (fun x => cos (th (bb a) ‖x - RR a‖) * (ch a x * u x)) x) / 2 ≤ …
    refine H.trans (le_of_eq ?_)
    --> ⊢ (… + ∫ (x : Space), (2 * (bb a * ‖x - RR a‖ * th (bb a) ‖x - RR a‖) ^ 2 + sin (th (bb a) ‖x - RR a‖) ^ 2 * (zz a ^ 2 / 8 + 1 / tau (be a) (ga a) ‖x - RR a‖ - zz a / ‖x - RR a‖)) * (ch a x * u x) ^ 2) + lam a * (∫ (x : Space), rexp (-zz a * ‖x - RR a‖) * (sin (th (bb a) ‖x - RR a‖) * (ch a x * u x))) ^ 2 = ((∫ (x : Space), gradSq (fun x => ch a x * u x) x) / 2 + …) + …
    congr 2
    --> ⊢ ∫ (x : Space), (2 * (bb a * ‖x - RR a‖ * th (bb a) ‖x - RR a‖) ^ 2 + sin (th (bb a) ‖x - RR a‖) ^ 2 * (zz a ^ 2 / 8 + 1 / tau (be a) (ga a) ‖x - RR a‖ - zz a / ‖x - RR a‖)) * (ch a x * u x) ^ 2 = ∫ (x : Space), GG (fun j => ‖x - RR j‖) a * u x ^ 2
    · congr 1;ext x;rw [mul_pow (ch a x),ch2];simp only [GG,ss,cc,ang,th,tau];ring
    --> ⊢ … = (∫ (x : Space), ff a x * u x) ^ 2
    · simp only [ff,mul_assoc]
  rw [form₁_self (wv F) hu.trial]
  --> ⊢ 0 * ∫ (x : Space), u x ^ 2 ≤ ((∫ (x : Space), gradSq u x) / 2 + ∫ (x : Space), VV x * u x ^ 2) + …
  simp only [VV,sum_mul]
  --> ⊢ 0 * ∫ (x : Space), u x ^ 2 ≤ ((∫ (x : Space), gradSq u x) / 2 + ∫ (x : Space), ∑ i ∈ range 4, GG (fun j => ‖x - RR j‖) i * u x ^ 2) + …
  rw [integral_finsetSum _ fun a h=>iw hu (wg F a (mem_range.1 h))]
  --> ⊢ 0 * ∫ (x : Space), u x ^ 2 ≤ ((∫ (x : Space), gradSq u x) / 2 + ∑ i ∈ range 4, ∫ (a : Space), GG (fun j => ‖a - RR j‖) i * u a ^ 2) + …
  have P:0 ≤ ∫x,gradSq (fun x=>ch 4 x*u x) x:=integral_nonneg fun x=>sum_nonneg fun _ _=>sq_nonneg _
  have Q:=sum_le_sum (s:=range 4) fun a h=>S a (mem_range.1 h)
  --> Q : ∑ i ∈ range 4, (∫ (x : Space), gradSq (fun x => ch (i + 1) x * u x) x) / 2 ≤ ∑ i ∈ range 4, (((∫ (x : Space), gradSq (fun x => ch i x * u x) x) / 2 + ∫ (x : Space), GG (fun j => ‖x - RR j‖) i * u x ^ 2) + lam i * (∫ (x : Space), ff i x * u x) ^ 2)
  have e:(fun x=>ch 0 x*u x)=u:=by simp [ch]
  simp only [sum_range_succ,sum_range_zero,e,Nat.reduceAdd] at Q ⊢
  linarith
lemma fil (F:B.Facts) {u:Config 9→ℝ} (t:Test u) (p:Pauli 5 u) (n:∫x,u x^2=1) (s):
    -trc ≤ ∑i with spin 5 i=s,((∫x,gradSqOf i u x)/2+∫x,VV (x i)*u x^2):=by
  have ⟨⟨fe,_⟩,fz,fb,b3,fg,fv,fc,c3,fq,ft,_⟩:=F
  --> fe : ee < -1.4;  right✝¹ : zz 3 < 1.2;  fz : ∀ a < 4, 0 < zz a ∧ zz a < 6 ∧ 0 ≤ bb a
  --> fb : ∀ a < 3, 0.1 < bb a;  b3 : bb 3 = 0
  --> fg : ∀ a < 4, ∀ j < 5, 0 < be a j ∧ 0 ≤ ga a j ∧ 0 < 2 * zz a - ga a j;  fv : ∀ a < 12, 0 < cv a
  --> fc : ∀ a < 3, cc a 0 < 100;  c3 : cc 3 0 < 0.8;  fq : ∀ a < 12, 0 ≤ cq a
  --> ft : ∀ i < 8100, ∀ k < 90, tree 14 (↑(i % 90) - 44.5) (↑(i / 90) - 44.5) (↑k - 44.5) 0.5 = 0
  --> right✝ : True
  have b (a x):(sin (th (bb a) ‖x-RR a‖)*ch a x)^2 ≤ 1:=by
    rw [mul_pow,ch2];/-> ⊢ sin (th (bb a) ‖x - RR a‖) ^ 2 * pp (fun j => ‖x - RR j‖) a ≤ 1 -/ exact mul_le_one₀ (sin_sq_le_one _) (p0 _ _) (p1 _ _)
  have R:∀a∈range 4,Rapid (ff a):=fun a h=>by
    --> a : ℕ;  h : a ∈ range 4  ⊢ Rapid (ff a)
    have z:=(fz a (mem_range.1 h)).1
    --> z : 0 < zz a
    have K (g:Space→ℝ) (_:Slow g):Rapid fun x=>exp (-zz a*‖x-RR a‖)*g x:=by fun_prop (disch:=assumption)
    exact K _ (.of_bounded (by unfold ch th;fun_prop) 1 fun x=>(sq_le_one_iff_abs_le_one _).1 (b a x))
  refine le_trans ?_ (filling_squares (w:=lam) s (by norm_num) p t (wv F) R (fun _ _=>le_max_left _ _) (one F))
  --> ⊢ -trc ≤ (↑(spinCount 9 5 s) * 0 - ∑ a ∈ range 4, lam a * ∫ (y : Space), ff a y ^ 2) * ∫ (x : Config 9), u x ^ 2
  rw [n,mul_one,mul_zero,zero_sub,neg_le_neg_iff]
  --> ⊢ ∑ a ∈ range 4, lam a * ∫ (y : Space), ff a y ^ 2 ≤ trc
  refine sum_le_sum fun a h=>mul_le_mul_of_nonneg_left ?_ (le_max_left _ _)
  --> a : ℕ;  h : a ∈ range 4  ⊢ ∫ (y : Space), ff a y ^ 2 ≤ 8 * π / (2 * zz a) ^ 3
  have z:0<2*zz a:=by linarith [(fz a (mem_range.1 h)).1]
  rw [←J _ z (RR a)]
  --> ⊢ ∫ (y : Space), ff a y ^ 2 ≤ ∫ (x : Space), rexp (-(2 * zz a) * ‖x - RR a‖)
  refine integral_mono_of_nonneg (.of_forall fun _=>sq_nonneg _) (by fun_prop (disch:=assumption)) (.of_forall fun x=>?_)
  --> x : Space  ⊢ (fun y => ff a y ^ 2) x ≤ (fun x => rexp (-(2 * zz a) * ‖x - RR a‖)) x
  simp only [ff];rw [mul_pow]
  --> ⊢ rexp (-zz a * ‖x - RR a‖) ^ 2 * (sin (th (bb a) ‖x - RR a‖) * ch a x) ^ 2 ≤ rexp (-(2 * zz a) * ‖x - RR a‖)
  refine (mul_le_of_le_one_right (sq_nonneg _) (b a x)).trans (le_of_eq ?_)
  --> ⊢ rexp (-zz a * ‖x - RR a‖) ^ 2 = rexp (-(2 * zz a) * ‖x - RR a‖)
  rw [sq,←exp_add];congr 1;/-> ⊢ -zz a * ‖x - RR a‖ + -zz a * ‖x - RR a‖ = -(2 * zz a) * ‖x - RR a‖ -/ ring
lemma lower (F:B.Facts):9*ee-con+enn-2*trc ≤ quantity:=by
  have ⟨⟨fe,_⟩,fz,fb,b3,fg,fv,fc,c3,fq,ft,_⟩:=F
  --> fe : ee < -1.4;  right✝¹ : zz 3 < 1.2;  fz : ∀ a < 4, 0 < zz a ∧ zz a < 6 ∧ 0 ≤ bb a
  --> fb : ∀ a < 3, 0.1 < bb a;  b3 : bb 3 = 0
  --> fg : ∀ a < 4, ∀ j < 5, 0 < be a j ∧ 0 ≤ ga a j ∧ 0 < 2 * zz a - ga a j;  fv : ∀ a < 12, 0 < cv a
  --> fc : ∀ a < 3, cc a 0 < 100;  c3 : cc 3 0 < 0.8;  fq : ∀ a < 12, 0 ≤ cq a
  --> ft : ∀ i < 8100, ∀ k < 90, tree 14 (↑(i % 90) - 44.5) (↑(i / 90) - 44.5) (↑k - 44.5) 0.5 = 0
  --> right✝ : True
  have R:=regular_molecule 9 5 nuclei
  --> R : Regular (molecule 9 5 nuclei)
  refine R.le_groundEnergy_iff_states.2 fun u ⟨a,b,p,n⟩=>?_
  --> u : (Fin 9 → Space) → ℝ;  x✝ : (molecule 9 5 nuclei).IsState u;  a : ContDiff ℝ (↑⊤) u
  --> b : HasCompactSupport u;  p : (molecule 9 5 nuclei).Allowed u;  n : ∫ (x : Fin 9 → Space), u x ^ 2 = 1
  --> ⊢ 9 * ee - con + enn - 2 * trc ≤ (molecule 9 5 nuclei).energy u
  have t:Test u:=⟨a,b⟩
  have S:=add_spins (fil F t p n 0) (fil F t p n 1)
  --> S : -trc + -trc ≤ ∑ i, ((∫ (x : Config 9), gradSqOf i u x) / 2 + ∫ (x : Config 9), VV (x i) * u x ^ 2)
  have A:∀ᵐx:Config 9,∀i a,x i≠RR a:=ae_all_iff.2 fun i=>ae_all_iff.2 fun a=>ae_particle (volume.ae_ne (RR a)) i
  have P:∀ᵐx:Config 9,(9*ee-con+enn)*u x^2+∑i,VV (x i)*u x^2 ≤ (molecule 9 5 nuclei).potential x*u x^2:=by
    filter_upwards [A,ae_distinct] with x h d
    --> x : Config 9;  h : ∀ (i : Fin 9) (a : ℕ), x i ≠ RR a;  d : ∀ (i j : Fin 9), i ≠ j → x i ≠ x j
    rw [←sum_mul,←add_mul];refine mul_le_mul_of_nonneg_right ?_ (sq_nonneg _)
    --> ⊢ 9 * ee - con + enn + ∑ i, VV (x i) ≤ (molecule 9 5 nuclei).potential x
    choose w w0 H using fun i=>ok F (x i) (h i)
    --> w : Fin 9 → ℝ;  w0 : ∀ (i : Fin 9), w i > 0
    --> H : ∀ (i : Fin 9), ee + ∑ a ∈ range 4, (GG (fun j => ‖x i - RR j‖) a + nZ a / ‖x i - RR a‖) ≤ UU (x i) (w i)
    have O:=(onsager_clouds x w0 (range 12) cq CP (fun a h=>fv a (mem_range.1 h))).trans (sum_le_sum fun i _=>sum_le_sum fun j hj=>softCoulomb_le _ (norm_sub_pos_iff.2 (d i j (mem_Iio.1 hj).ne')))
    --> O : ∑ i, (∑ a ∈ range 12, cq a * softCoulomb (1 / √(w i + cv a)) ‖x i - CP a‖ - 1 / √(2 * π * w i)) - (∑ a ∈ range 12, ∑ b ∈ range 12, cq a * softCoulomb (1 / √(cv a + cv b)) ‖CP a - CP b‖ * cq b) / 2 ≤ ∑ i, ∑ i_1 < i, 1 / ‖x i - x i_1‖
    have C:(∑a∈range 12,∑b∈range 12,cq a*softCoulomb (1/√(cv a+cv b)) ‖CP a-CP b‖*cq b)/2=con:=by simp only [softCoulomb_eq_boys,nre];/-> ⊢ (∑ x ∈ range 12, ∑ x_1 ∈ range 12, cq x * (2 * (1 / √(cv x + cv x_1)) / √π * boys 0 ((1 / √(cv x + cv x_1)) ^ 2 * nr ((CP x).ofLp 0 - (CP x_1).ofLp 0) ((CP x).ofLp 1 - (CP x_1).ofLp 1) ((CP x).ofLp 2 - (CP x_1).ofLp 2) ^ 2)) * cq x_1) / 2 = con -/ rfl
    rw [C] at O
    --> O : … - con ≤ ∑ i, ∑ i_1 < i, 1 / ‖x i - x i_1‖
    have K:=sum_le_sum (s:=univ) fun i _=>H i
    --> K : ∑ i, (ee + ∑ a ∈ range 4, (GG (fun j => ‖x i - RR j‖) a + nZ a / ‖x i - RR a‖)) ≤ ∑ i, UU (x i) (w i)
    simp only [molecule,coulomb,nus,nue,VV,UU,sum_add_distrib,sum_sub_distrib,sum_const,card_univ,Fintype.card_fin,nsmul_eq_mul,Nat.cast_ofNat] at K O ⊢
    --> K : 9 * ee + (∑ x_1, ∑ x_2 ∈ range 4, GG (fun j => ‖x x_1 - RR j‖) x_2 + ∑ x_1, ∑ x_2 ∈ range 4, nZ x_2 / ‖x x_1 - RR x_2‖) ≤ ∑ x_1, ∑ a ∈ range 12, cq a * softCoulomb (1 / √(w x_1 + cv a)) ‖x x_1 - CP a‖ - ∑ x, 1 / √(2 * π * w x)
    --> O : ∑ x_1, ∑ a ∈ range 12, cq a * softCoulomb (1 / √(w x_1 + cv a)) ‖x x_1 - CP a‖ - ∑ x, 1 / √(2 * π * w x) - con ≤ ∑ i, ∑ i_1 < i, 1 / ‖x i - x i_1‖
    --> ⊢ 9 * ee - con + enn + ∑ i, ∑ a ∈ range 4, GG (fun j => ‖x i - RR j‖) a ≤ ∑ x_1, ∑ j < x_1, 1 / ‖x x_1 - x j‖ - ∑ x_1, ∑ x_2 ∈ range 4, nZ x_2 / ‖x x_1 - RR x_2‖ + enn
    linarith
  have v:=wv F;have w:=R.weight
  --> v : Weight VV;  w : Weight (molecule 9 5 nuclei).potential
  have I (i:Fin 9):Integrable fun x:Config 9=>VV (x i)*u x^2:=by fun_prop
  have Q:=integral_mono_ae (by fun_prop) (by fun_prop) P
  --> Q : ∫ (x : Config 9), (9 * ee - con + enn) * u x ^ 2 + ∑ i, VV (x i) * u x ^ 2 ≤ ∫ (x : Config 9), (molecule 9 5 nuclei).potential x * u x ^ 2
  rw [integral_add (by fun_prop) (by fun_prop),integral_const_mul,n,integral_finsetSum _ fun i _=>I i] at Q
  --> Q : (9 * ee - con + enn) * 1 + ∑ i, ∫ (a : Config 9), VV (a i) * u a ^ 2 ≤ …
  rw [energy_eq w t.trial]
  --> ⊢ 9 * ee - con + enn - 2 * trc ≤ ∑ i, (∫ (x : Config 9), gradSqOf i u x) / (2 * (molecule 9 5 nuclei).mass i) + ∫ (x : Fin 9 → Space), (molecule 9 5 nuclei).potential x * u x ^ 2
  simp only [show ∀i,(molecule 9 5 nuclei).mass i=1 from fun _=>rfl,mul_one]
  --> ⊢ 9 * ee - con + enn - 2 * trc ≤ ∑ x, (∫ (x_1 : Config 9), gradSqOf x u x_1) / 2 + …
  rw [sum_add_distrib] at S
  --> S : -trc + -trc ≤ ∑ x, (∫ (x_1 : Config 9), gradSqOf x u x_1) / 2 + ∑ x, ∫ (x_1 : Config 9), VV (x_1 x) * u x_1 ^ 2
  linarith
end W
end
end

-- Module U
def U.Facts : Prop :=
  (∀ «p» : ℕ, «p» < (40 : ℕ) → ((0 : ℝ) < (Numerics.«ua» «p»))) ∧
  (∀ «s» : ℕ, «s» < (2 : ℕ) → (∀ «i» : ℕ, «i» < (5 : ℕ) → ((0 : ℝ) < (Numerics.«uW» «s» «i» «i»)))) ∧
  (((Numerics.«enn» + (∑ «p» ∈ Finset.range (40 : ℕ), (∑ «q» ∈ Finset.range (40 : ℕ), (((Numerics.«uD» (0 : … (the rest restates the numerics in Lean)
section
open QM Real Finset Numerics
noncomputable def bas (p:ℕ):=gto (ua p) (.toLp 2 fun k=>uA p k) 0
lemma upper (h:U.Facts):quantity< -30.5399 := by
  obtain ⟨a,w,e,_⟩:=h
  --> a : ∀ p < 40, 0 < ua p;  w : ∀ s < 2, ∀ i < 5, 0 < uW s i i
  --> e : enn + ∑ p ∈ range 40, ∑ q ∈ range 40, (uD 0 p q + uD 1 p q) * ((∑ k ∈ range 3, uT p q k) / 2 - ∑ a ∈ range 4, nZ a * uV p q a) + (∑ p ∈ range 40, ∑ q ∈ range 40, ∑ r ∈ range 40, ∑ s ∈ range 40, ((uD 0 p q + uD 1 p q) * (uD 0 r s + uD 1 r s) - uD 0 p s * uD 0 q r - uD 1 p s * uD 1 q r) * uG p q r s) / 2 < -30.5399
  --> right✝ : True
  have t:∀p<40,Trial (bas p):=fun p hp=>by have:=a p hp;unfold bas;/-> p : ℕ;  hp : p < 40;  this : 0 < ua p  ⊢ Trial (gto (ua p) (WithLp.toLp 2 fun k => uA p ↑k) 0) -/ fun_prop (disch:=assumption)
  have P {p q} (hp:p<40) (hq:q<40):=add_pos (a p hp) (a q hq)
  --> P : ∀ {p q : ℕ}, p < 40 → q < 40 → 0 < ua p + ua q
  have o (s) (hs:s<2):Orbitals (5-s) (combine 40 bas (uU s)):=
    orbitals_of_gramSchmidt t uS (uC s) (uW s) (fun p hp q hq=>by rw [bas,bas,gto_overlap (P hp hq),uS,Finset.prod_range];/-> s : ℕ;  hs : s < 2;  p : ℕ;  hp : p < 40;  q : ℕ;  hq : q < 40  ⊢ ∏ k, qm_overlap (ua p) ((WithLp.toLp 2 fun k => uA p ↑k).ofLp k) (0 k) (ua q) ((WithLp.toLp 2 fun k => uA q ↑k).ofLp k) (0 k) = ∏ i, ov p q ↑i -/ rfl)
      (fun j _ i hi=>by rw [uW];/-> s : ℕ;  hs : s < 2;  j : ℕ;  x✝ : j < 5 - s;  i : ℕ;  hi : i ≤ j  ⊢ (if j < i then 0 else ∑ p ∈ range 40, uC s j p * ∑ q ∈ range 40, uS p q * uC s i q - ∑ k ∈ range i, uW s k j * uW s k i / uW s k k) = ∑ p ∈ range 40, uC s j p * ∑ q ∈ range 40, uS p q * uC s i q - ∑ k ∈ range i, uW s k j * uW s k i / uW s k k -/ simp [not_lt.2 hi,Finset.sum_attach (range i) (fun k=>uW s k j*uW s k i/uW s k k)])
      (fun i p=>by rw [uU]) (fun i hi=>w s hs i (by omega))
  have o0:=o 0 (by omega);have o1:=o 1 (by omega)
  --> o0 : Orbitals (5 - 0) (combine 40 bas (uU 0));  o1 : Orbitals (5 - 1) (combine 40 bas (uU 1))
  obtain ⟨x,y,z⟩:=occupy_spec (N:=9) o0 o1 rfl
  --> x : Trial (occupy 9 (5 - 0) (combine 40 bas (uU 0)) (combine 40 bas (uU 1)))
  --> y : Pauli (5 - 0) (occupy 9 (5 - 0) (combine 40 bas (uU 0)) (combine 40 bas (uU 1)))
  --> z : ∫ (x : Config 9), occupy 9 (5 - 0) (combine 40 bas (uU 0)) (combine 40 bas (uU 1)) x ^ 2 = 1
  apply (regular_molecule 9 5 nuclei).groundEnergy_lt ((smoothable_pauli 5).admits x y)
  --> ⊢ (molecule 9 5 nuclei).energy (occupy 9 (5 - 0) (combine 40 bas (uU 0)) (combine 40 bas (uU 1))) < -30.5399 * ∫ (x : Config 9), occupy 9 (5 - 0) (combine 40 bas (uU 0)) (combine 40 bas (uU 1)) x ^ 2
  rw [z,mul_one,←form_self,(elements_molecule 9 5 nuclei).density t (P:=uD 0) (Q:=uD 1) o0 o1 rfl (fun _ _=>rfl) (fun _ _=>rfl),nue]
  --> ⊢ enn + ∑ p ∈ range 40, ∑ q ∈ range 40, (uD 0 p q + uD 1 p q) * form₁ (fun y => -(List.map (fun n => n.1 / ‖y - n.2‖) nuclei).sum) (bas p) (bas q) + (∑ p ∈ range 40, ∑ q ∈ range 40, ∑ r ∈ range 40, ∑ s ∈ range 40, ((uD 0 p q + uD 1 p q) * (uD 0 r s + uD 1 r s) - uD 0 p s * uD 0 q r - uD 1 p s * uD 1 q r) * ∫ (y : Space) (z : Space), (bas p * bas q) y * (bas r * bas s) z / ‖y - z‖) / 2 < -30.5399
  refine lt_of_eq_of_lt (congrArg₂ (fun x y:ℝ=>enn+x+y/2) ?_ ?_) e
  --> ⊢ … = ∑ p ∈ range 40, ∑ q ∈ range 40, (uD 0 p q + uD 1 p q) * ((∑ k ∈ range 3, uT p q k) / 2 - ∑ a ∈ range 4, nZ a * uV p q a)
  all_goals refine sum_congr rfl fun p hp=>sum_congr rfl fun q hq=>?_
  --> p : ℕ;  hp : p ∈ range 40;  q : ℕ;  hq : q ∈ range 40
  --> ⊢ (uD 0 p q + uD 1 p q) * form₁ (fun y => -(List.map (fun n => n.1 / ‖y - n.2‖) nuclei).sum) (bas p) (bas q) = (uD 0 p q + uD 1 p q) * ((∑ k ∈ range 3, uT p q k) / 2 - ∑ a ∈ range 4, nZ a * uV p q a)
  all_goals rw [mem_range] at hp hq
  --> hp : p < 40;  hq : q < 40
  · congr 1
    --> ⊢ … = (∑ k ∈ range 3, uT p q k) / 2 - ∑ a ∈ range 4, nZ a * uV p q a
    have tp:=t p hp;have tq:=t q hq
    --> tp : Trial (bas p);  tq : Trial (bas q)
    have V (c):∫x,1/‖x-RR c‖*(bas p x*bas q x)=uV p q c:=by
      rw [bas,bas,gto_coulomb (P hp hq)]
      --> ⊢ (2 * π / (ua p + ua q) * hermiteSum (ua p) (WithLp.toLp 2 fun k => uA p ↑k) 0 (ua q) (WithLp.toLp 2 fun k => uA q ↑k) 0 fun t => hermiteCoulomb 0 (ua p + ua q) t (productCentre (ua p) (WithLp.toLp 2 fun k => uA p ↑k) (ua q) (WithLp.toLp 2 fun k => uA q ↑k) - RR c)) = uV p q c
      simp [hermiteSum,hermiteCoulomb_eq,uV,uK,uE,uP,productCentre,RR]
    have T (k:Fin 3):∫x,pd (QM.unit k) (bas p) x*pd (QM.unit k) (bas q) x=uT p q k:=by
      rw [bas,bas,gto_slopes (P hp hq)]
      --> ⊢ (∏ j, if j = k then qm_slopes (ua p) ((WithLp.toLp 2 fun k => uA p ↑k).ofLp j) (0 j) (ua q) ((WithLp.toLp 2 fun k => uA q ↑k).ofLp j) (0 j) else qm_overlap (ua p) ((WithLp.toLp 2 fun k => uA p ↑k).ofLp j) (0 j) (ua q) ((WithLp.toLp 2 fun k => uA q ↑k).ofLp j) (0 j)) = uT p q ↑k
      simp [uT,Finset.prod_range,ov,Fin.ext_iff]
    rw [Finset.sum_range]
    --> ⊢ … = (∑ i, uT p q ↑i) / 2 - ∑ a ∈ range 4, nZ a * uV p q a
    simp only [←V,←T,form₁,nus,neg_mul,←sub_eq_add_neg,sum_mul]
    --> ⊢ ∫ (x : Space), ∑ k, pd (unit k) (bas p) x * pd (unit k) (bas q) x / 2 - ∑ i ∈ range 4, nZ i / ‖x - RR i‖ * (bas p x * bas q x) = (∑ x, ∫ (x_1 : Space), pd (unit x) (bas p) x_1 * pd (unit x) (bas q) x_1) / 2 - ∑ x ∈ range 4, nZ x * ∫ (x_1 : Space), 1 / ‖x_1 - RR x‖ * (bas p x_1 * bas q x_1)
    simp (disch:=fun_prop) only [integral_sub,integral_finsetSum,integral_div,sum_div]
    --> ⊢ ∑ x, (∫ (a : Space), pd (unit x) (bas p) a * pd (unit x) (bas q) a) / 2 - ∑ i ∈ range 4, ∫ (a : Space), nZ i / ‖a - RR i‖ * (bas p a * bas q a) = ∑ i, (∫ (x : Space), pd (unit i) (bas p) x * pd (unit i) (bas q) x) / 2 - …
    congr 1;refine sum_congr rfl fun c _=>?_
    --> c : ℕ;  x✝ : c ∈ range 4
    --> ⊢ ∫ (a : Space), nZ c / ‖a - RR c‖ * (bas p a * bas q a) = nZ c * ∫ (x : Space), 1 / ‖x - RR c‖ * (bas p x * bas q x)
    rw [←integral_const_mul];congr 1;ext x;/-> x : Space  ⊢ nZ c / ‖x - RR c‖ * (bas p x * bas q x) = nZ c * (1 / ‖x - RR c‖ * (bas p x * bas q x)) -/ ring
  --> hp : p < 40;  hq : q < 40
  --> ⊢ ∑ r ∈ range 40, ∑ s ∈ range 40, ((uD 0 p q + uD 1 p q) * (uD 0 r s + uD 1 r s) - uD 0 p s * uD 0 q r - uD 1 p s * uD 1 q r) * ∫ (y : Space) (z : Space), (bas p * bas q) y * (bas r * bas s) z / ‖y - z‖ = ∑ r ∈ range 40, ∑ s ∈ range 40, ((uD 0 p q + uD 1 p q) * (uD 0 r s + uD 1 r s) - uD 0 p s * uD 0 q r - uD 1 p s * uD 1 q r) * uG p q r s
  · refine sum_congr rfl fun r hr=>sum_congr rfl fun s hs=>?_
    --> r : ℕ;  hr : r ∈ range 40;  s : ℕ;  hs : s ∈ range 40
    --> ⊢ ((uD 0 p q + uD 1 p q) * (uD 0 r s + uD 1 r s) - uD 0 p s * uD 0 q r - uD 1 p s * uD 1 q r) * ∫ (y : Space) (z : Space), (bas p * bas q) y * (bas r * bas s) z / ‖y - z‖ = ((uD 0 p q + uD 1 p q) * (uD 0 r s + uD 1 r s) - uD 0 p s * uD 0 q r - uD 1 p s * uD 1 q r) * uG p q r s
    congr 1
    --> ⊢ ∫ (y : Space) (z : Space), (bas p * bas q) y * (bas r * bas s) z / ‖y - z‖ = uG p q r s
    simp only [Pi.mul_apply,bas]
    --> ⊢ ∫ (y : Space) (z : Space), gto (ua p) (WithLp.toLp 2 fun k => uA p ↑k) 0 y * gto (ua q) (WithLp.toLp 2 fun k => uA q ↑k) 0 y * (gto (ua r) (WithLp.toLp 2 fun k => uA r ↑k) 0 z * gto (ua s) (WithLp.toLp 2 fun k => uA s ↑k) 0 z) / ‖y - z‖ = uG p q r s
    rw [gto_repulsion (P hp hq) (P (mem_range.1 hr) (mem_range.1 hs))]
    simp [hermiteSum,hermiteCoulomb_eq,uG,uK,uE,uP,productCentre]
end

-- Module Main
def Main.Facts : Prop :=
  ((-(38.2229 : ℝ)) ≤ (((((9 : ℝ) * (Numerics.«ee»)) - Numerics.«con») + Numerics.«enn») - ((2 : ℝ) * Numerics.«trc»))) ∧
  True
theorem Facts.B (h : _root_.Facts) : B.Facts := …  -- left out, as it's much like another proof
theorem Facts.U (h : _root_.Facts) : U.Facts :=
  ⟨h.2.2.2.2.2.2.2.2.2.2.1, h.2.2.2.2.2.2.2.2.2.2.2.1, h.2.2.2.2.2.2.2.2.2.2.2.2.1, trivial⟩
theorem Facts.Main (h : _root_.Facts) : Main.Facts :=
  ⟨h.2.2.2.2.2.2.2.2.2.2.2.2.2.1, trivial⟩
section
theorem main : Facts → Claim (-38.2229) ∧ ¬Claim (-30.5399) :=
  fun h => ⟨le_trans h.Main.1 (W.lower h.B), not_le.2 (upper h.U)⟩
end
```
